# PO: electron repulsion: bounds proved in Lean

## Problem

I want rigorous lower and upper bounds on the electrons' repulsion energy in the ground state of PO with its nuclei 2.838 bohr apart. That is the mean of 1/rᵢⱼ summed over the pairs of electrons, in hartree. The Hamiltonian is the nonrelativistic Coulomb one, with fixed point nuclei, whose positions the Lean file below gives in bohr. If the lowest level is degenerate, I want the least value over its real wave functions.

## Result

The exact value is between 0 and 346.3765.

## The claim in Lean 4

```lean
import Mathlib

open MeasureTheory

abbrev Space := EuclideanSpace ℝ (Fin 3)

/-- `N` quantum particles: their masses, their potential energy, and a condition on their wave function. -/
structure Particles (N : ℕ) where
  mass : Fin N → ℝ
  potential : (Fin N → Space) → ℝ
  Allowed : ((Fin N → Space) → ℝ) → Prop

def Particles.IsState {N : ℕ} (S : Particles N) (ψ : (Fin N → Space) → ℝ) : Prop :=
  ContDiff ℝ (⊤ : ℕ∞) ψ ∧ HasCompactSupport ψ ∧ S.Allowed ψ ∧ ∫ x, ψ x ^ 2 = 1

noncomputable def kinetic {N : ℕ} (mass : Fin N → ℝ) (ψ : (Fin N → Space) → ℝ)
    (x : Fin N → Space) : ℝ :=
  ∑ i, ∑ k, fderiv ℝ ψ x (Pi.single i (EuclideanSpace.single k 1)) ^ 2 / (2 * mass i)

noncomputable def Particles.energy {N : ℕ} (S : Particles N) (ψ : (Fin N → Space) → ℝ) : ℝ :=
  ∫ x, (kinetic S.mass ψ x + S.potential x * ψ x ^ 2)

noncomputable def Particles.groundEnergy {N : ℕ} (S : Particles N) : ℝ :=
  sInf (S.energy '' {ψ | S.IsState ψ})

/-- The Pauli principle for electrons, of which the first `up` have spin up and the rest spin down. -/
def Pauli {N : ℕ} (up : ℕ) (ψ : (Fin N → Space) → ℝ) : Prop :=
  ∀ i j : Fin N, i ≠ j → (i.val < up ↔ j.val < up) → ∀ x, ψ (x ∘ Equiv.swap i j) = -ψ x

/-- The Coulomb energy of electrons at `x`, among nuclei given as (charge, position). -/
noncomputable def coulomb {N : ℕ} (nuclei : List (ℝ × Space)) (x : Fin N → Space) : ℝ :=
  ∑ i, ((∑ j ∈ Finset.Iio i, 1 / ‖x i - x j‖) - (nuclei.map fun n => n.1 / ‖x i - n.2‖).sum)

/-- The Coulomb repulsion of the nuclei, with each pair counted once. -/
noncomputable def nuclearRepulsion : List (ℝ × Space) → ℝ
  | [] => 0
  | n :: rest => (rest.map fun m => n.1 * m.1 / ‖n.2 - m.2‖).sum + nuclearRepulsion rest

/-- `N` electrons, `up` of them with spin up, among fixed nuclei. -/
noncomputable def molecule (N up : ℕ) (nuclei : List (ℝ × Space)) : Particles N where
  mass _ := 1
  potential x := coulomb nuclei x + nuclearRepulsion nuclei
  Allowed := Pauli up

/-- The same particles, with a further condition on their wave function. -/
def Particles.restrict {N : ℕ} (S : Particles N) (P : ((Fin N → Space) → ℝ) → Prop) : Particles N :=
  { S with Allowed := fun ψ => S.Allowed ψ ∧ P ψ }

/-- The same particles, with `V` added to their potential energy. -/
def Particles.perturb {N : ℕ} (S : Particles N) (V : (Fin N → Space) → ℝ) : Particles N :=
  { S with potential := fun x => S.potential x + V x }

/-- The energy levels, by the min-max principle. They are counted from 0, with multiplicity. -/
noncomputable def Particles.level {N : ℕ} (S : Particles N) (k : ℕ) : ℝ :=
  sInf {E | ∃ ψ : Fin (k + 1) → (Fin N → Space) → ℝ, ∀ c : Fin (k + 1) → ℝ, ∑ a, c a ^ 2 = 1 →
    S.IsState (∑ a, c a • ψ a) ∧ S.energy (∑ a, c a • ψ a) ≤ E}

noncomputable def mean {N : ℕ} (f ψ : (Fin N → Space) → ℝ) : ℝ :=
  ∫ x, f x * ψ x ^ 2

/-- The value of `A` in the ground state, or its least value if there are several: the lower limit of
`A ψ` as the energy of `ψ` tends to the lowest. -/
noncomputable def Particles.groundValue {N : ℕ} (S : Particles N) (A : ((Fin N → Space) → ℝ) → ℝ) : ℝ :=
  sSup {a | ∃ ε > 0, ∀ ψ, S.IsState ψ → S.energy ψ ≤ S.groundEnergy + ε → a ≤ A ψ}

/-- The sum of `g` of the distance over the pairs of electrons, with each pair counted once. -/
noncomputable def pairSum {N : ℕ} (g : ℝ → ℝ) (x : Fin N → Space) : ℝ :=
  ∑ i, ∑ j ∈ Finset.Iio i, g ‖x i - x j‖

noncomputable def nuclei : List (ℝ × Space) :=
  [(15, !₂[0, 0, -0.987]), (8, !₂[0, 0, 1.851])]

noncomputable def quantity : ℝ :=
  (molecule 23 12 nuclei).groundValue (mean (pairSum fun r => 1 / r))

def Claim (bound : ℝ) : Prop :=
  bound ≤ quantity
```

## Numerical facts

These assertions were checked in ball arithmetic. The proof assumes them, as the proposition `Facts` about exact real numbers, with their definitions in the namespace `Numerics`. A body of `...` stands for an array in the certificate.

```python
# Left out here: 90 repetitive lines, which define qm_gauss_derivative, qm_gauss_coefficient, qm_boys_down, qm_hermite_coulomb, qm_expansion, qm_product, qm_overlap, qm_slopes, qm_triple, qm_cell, qm_below_gaussian, qm_below_shell and more.

@table(77,77)
def ov(p: Nat,q: Nat) -> Real:
    return prod(qm_overlap(ex(p),cx(p,k),0,ex(q),cx(q,k),0) for k in range(3))
@table(12,12)
def gw(i: Nat,j: Nat) -> Real:
    return sum(co(j,p)*sum(ov(p,q)*co(i,q) for q in range(77)) for p in range(77))-sum(gw(k,j)*gw(k,i)/gw(k,k) for k in range(i))
@table(12,77)
def gu(i: Nat,p: Nat) -> Real:
    return (co(i,p)-sum(gw(k,i)/sqrt(gw(k,k))*gu(k,p) for k in range(i)))/sqrt(gw(i,i))
@table(77,77)
def da(p: Nat,q: Nat) -> Real:
    return sum(gu(i,p)*gu(i,q) for i in range(12))
@table(77,77)
def db(p: Nat,q: Nat) -> Real:
    return sum(gu(i,p)*gu(i,q) for i in range(11))
@table(77,77,3)
def pc(p: Nat,q: Nat,k: Nat) -> Real:
    return (ex(p)*cx(p,k)+ex(q)*cx(q,k))/(ex(p)+ex(q))
@table(77,77)
def pk(p: Nat,q: Nat) -> Real:
    return prod(qm_product(ex(p),cx(p,k),0,ex(q),cx(q,k),0,0) for k in range(3))
def nu(p: Nat,q: Nat,z: Real) -> Real:
    return 2*pi/(ex(p)+ex(q))*pk(p,q)*boys(0,(ex(p)+ex(q))*(pc(p,q,0)**2+pc(p,q,1)**2+(pc(p,q,2)-z)**2))
def ki(p: Nat,q: Nat) -> Real:
    return sum(prod(qm_slopes(ex(p),cx(p,j),0,ex(q),cx(q,j),0) if j==k else qm_overlap(ex(p),cx(p,j),0,ex(q),cx(q,j),0) for j in range(3)) for k in range(3))
def er(p: Nat,q: Nat,r: Nat,s: Nat) -> Real:
    a=ex(p)+ex(q)
    b=ex(r)+ex(s)
    return 2*pi**2*sqrt(pi/(a+b))/(a*b)*pk(p,q)*pk(r,s)*boys(0,a*b/(a+b)*sum((pc(p,q,k)-pc(r,s,k))**2 for k in range(3)))
def ce(i: Nat) -> Real:
    return 0.003 if i==0 else ((real(i)+1)/200000)/arcsin(sqrt(real(i)/200000))
assert all(pi/5.676*(15*ce(i)+8*ce(199999-i))+(pi/5.676)**2/2<=6.2398+4.5*(real(i)/200000) for i in range(200000))
assert all(0<ex(i) for i in range(77))
assert all(0<gw(i,i) for i in range(12))
assert sum((da(p,q)+db(p,q))*(ki(p,q)/2-15*nu(p,q,-0.987)-8*nu(p,q,1.851)) for p in range(77) for q in range(77))+sum(((da(p,q)+db(p,q))*(da(r,s)+db(r,s))-da(p,s)*da(q,r)-db(p,s)*db(q,r))*er(p,q,r,s) for p in range(77) for q in range(77) for r in range(77) for s in range(77))/2<(-457.639)
```

The certificate's arrays, by value or by size: ex: 77; cx: 77 × 3; co: 12 × 77.

## Proof

Comments that start with `-->` or `/->` are Lean's own output: what is new in the first goal and its hypotheses before the next tactic, apart from very long entries. In them, … is a subterm that hasn't changed since that goal or hypothesis was last shown.

```lean
-- Left out here: 1357 repetitive declarations (Config, unit, unitOf, …, RB).
section
open QM Numerics Finset
noncomputable section
def vv (y:Space) : ℝ := -15/‖y-RA‖ + -8/‖y-RB‖
lemma vw : Weight vv := by unfold vv; fun_prop
lemma ve (y:Space) : -(nuclei.map fun n => n.1/‖y-n.2‖).sum=vv y := by
  simp [nuclei,vv,RA,RB];/-> ⊢ -(8 / ‖y - !₂[0, 0, 1.851]‖) + -(15 / ‖y - !₂[0, 0, -0.987]‖) = -15 / ‖y - !₂[0, 0, -0.987]‖ + -8 / ‖y - !₂[0, 0, 1.851]‖ -/ ring
def bs (p:ℕ) := gto (ex p) (.toLp 2 fun k=>cx p k) (fun _=>0)
lemma upper (h:A.Facts) : (molecule 23 12 nuclei).groundEnergy<nuclearRepulsion nuclei+(-457.639) := by
  obtain ⟨-,he,hw,hE,-⟩ := h
  --> he : ∀ i < 77, 0 < ex i;  hw : ∀ i < 12, 0 < gw i i
  --> hE : ∑ p ∈ range 77, ∑ q ∈ range 77, (da p q + db p q) * (ki p q / 2 - 15 * nu p q (-0.987) - 8 * nu p q 1.851) + (∑ p ∈ range 77, ∑ q ∈ range 77, ∑ r ∈ range 77, ∑ s ∈ range 77, ((da p q + db p q) * (da r s + db r s) - da p s * da q r - db p s * db q r) * er p q r s) / 2 < -457.639
  have hb : ∀p<77,Trial (bs p) := fun p hp=>by have:=he p hp; unfold bs; /-> p : ℕ;  hp : p < 77;  this : 0 < ex p  ⊢ Trial (gto (ex p) (WithLp.toLp 2 fun k => cx p ↑k) fun x => 0) -/ fun_prop (disch:=assumption)
  have pp := fun p hp q hq=>add_pos (he p hp) (he q hq)
  --> pp : ∀ p < 77, ∀ q < 77, 0 < ex p + ex q
  have o : Orbitals 12 (combine 77 bs gu) := orbitals_of_gramSchmidt hb ov co gw
    (fun p hp q hq=>by unfold bs; /-> p : ℕ;  hp : p < 77;  q : ℕ;  hq : q < 77  ⊢ ∫ (y : Space), gto (ex p) (WithLp.toLp 2 fun k => cx p ↑k) (fun x => 0) y * gto (ex q) (WithLp.toLp 2 fun k => cx q ↑k) (fun x => 0) y = ov p q -/ rw [gto_overlap (pp p hp q hq),ov,Finset.prod_range])
    (fun j _ i _=>by rw [gw];try simp only [Finset.sum_range,Finset.sum_attach])
    (fun i p=>by rw [gu];try simp only [Finset.sum_range,Finset.sum_attach]) hw
  have o' : Orbitals 11 (combine 77 bs gu) := ⟨fun i _=>o.trial i (by omega),fun i _ j _=>o.overlap i (by omega) j (by omega)⟩
  obtain ⟨t,pa,n⟩ := occupy_spec (N:=23) o o' rfl
  --> t : Trial (occupy 23 12 (combine 77 bs gu) (combine 77 bs gu))
  --> pa : Pauli 12 (occupy 23 12 (combine 77 bs gu) (combine 77 bs gu))
  --> n : ∫ (x : Config 23), occupy 23 12 (combine 77 bs gu) (combine 77 bs gu) x ^ 2 = 1
  apply (regular_molecule _ _ _).groundEnergy_lt ((smoothable_pauli 12).admits t pa)
  --> ⊢ (molecule 23 12 nuclei).energy (occupy 23 12 (combine 77 bs gu) (combine 77 bs gu)) < (nuclearRepulsion nuclei + -457.639) * ∫ (x : Config 23), occupy 23 12 (combine 77 bs gu) (combine 77 bs gu) x ^ 2
  rw [n,mul_one,←form_self,(elements_molecule 23 12 nuclei).density (P:=da) (Q:=db) hb o o' rfl (fun _ _=>rfl) (fun _ _=>rfl),add_assoc,add_lt_add_iff_left]
  --> ⊢ ∑ p ∈ range 77, ∑ q ∈ range 77, (da p q + db p q) * form₁ (fun y => -(List.map (fun n => n.1 / ‖y - n.2‖) nuclei).sum) (bs p) (bs q) + (∑ p ∈ range 77, ∑ q ∈ range 77, ∑ r ∈ range 77, ∑ s ∈ range 77, ((da p q + db p q) * (da r s + db r s) - da p s * da q r - db p s * db q r) * ∫ (y : Space) (z : Space), (bs p * bs q) y * (bs r * bs s) z / ‖y - z‖) / 2 < -457.639
  refine lt_of_eq_of_lt ?_ hE
  --> ⊢ … = ∑ p ∈ range 77, ∑ q ∈ range 77, (da p q + db p q) * (ki p q / 2 - 15 * nu p q (-0.987) - 8 * nu p q 1.851) + (∑ p ∈ range 77, ∑ q ∈ range 77, ∑ r ∈ range 77, ∑ s ∈ range 77, ((da p q + db p q) * (da r s + db r s) - da p s * da q r - db p s * db q r) * er p q r s) / 2
  refine congrArg₂ (fun a b:ℝ=>a+b/2) ?_ ?_ <;> refine sum_congr rfl fun p hp=>sum_congr rfl fun q hq=>?_ <;> rw [mem_range] at hp hq
  --> p : ℕ;  hp : p < 77;  q : ℕ;  hq : q < 77
  --> ⊢ (da p q + db p q) * form₁ (fun y => -(List.map (fun n => n.1 / ‖y - n.2‖) nuclei).sum) (bs p) (bs q) = (da p q + db p q) * (ki p q / 2 - 15 * nu p q (-0.987) - 8 * nu p q 1.851)
  · congr 1
    --> ⊢ … = ki p q / 2 - 15 * nu p q (-0.987) - 8 * nu p q 1.851
    have a:=hb p hp
    --> a : Trial (bs p)
    have b:=hb q hq
    --> b : Trial (bs q)
    have c (z:ℝ) : nu p q z=∫x:Space,1/‖x-!₂[0,0,z]‖*(bs p x*bs q x) := by
      unfold bs
      --> ⊢ nu p q z = ∫ (x : Space), 1 / ‖x - !₂[0, 0, z]‖ * (gto (ex p) (WithLp.toLp 2 fun k => cx p ↑k) (fun x => 0) x * gto (ex q) (WithLp.toLp 2 fun k => cx q ↑k) (fun x => 0) x)
      rw [gto_coulomb (pp p hp q hq)]
      --> ⊢ nu p q z = 2 * Real.pi / (ex p + ex q) * hermiteSum (ex p) (WithLp.toLp 2 fun k => cx p ↑k) (fun x => 0) (ex q) (WithLp.toLp 2 fun k => cx q ↑k) (fun x => 0) fun t => hermiteCoulomb 0 (ex p + ex q) t (productCentre (ex p) (WithLp.toLp 2 fun k => cx p ↑k) (ex q) (WithLp.toLp 2 fun k => cx q ↑k) - !₂[0, 0, z])
      simp [nu,hermiteSum,hermiteCoulomb_zero,productCentre,pc,pk,prod_range_succ,mul_assoc]
    have d : ki p q=∑k,∫x,pd (unit k) (bs p) x*pd (unit k) (bs q) x := by
      simp only [bs,gto_slopes (pp p hp q hq),ki,Finset.sum_range,Finset.prod_range,Fin.val_inj]
    have e (x) (t:ℝ) : vv x*t= -15*(1/‖x-RA‖*t)+ -8*(1/‖x-RB‖*t) := by unfold vv;/-> ⊢ (-15 / ‖x - RA‖ + -8 / ‖x - RB‖) * t = -15 * (1 / ‖x - RA‖ * t) + -8 * (1 / ‖x - RB‖ * t) -/ ring
    simp only [ve,form₁,e,c,d,RA,RB]
    --> ⊢ ∫ (x : Space), ∑ k, pd (unit k) (bs p) x * pd (unit k) (bs q) x / 2 + (-15 * (1 / ‖x - !₂[0, 0, -0.987]‖ * (bs p x * bs q x)) + -8 * (1 / ‖x - !₂[0, 0, 1.851]‖ * (bs p x * bs q x))) = ((∑ k, ∫ (x : Space), pd (unit k) (bs p) x * pd (unit k) (bs q) x) / 2 - 15 * ∫ (x : Space), 1 / ‖x - !₂[0, 0, -0.987]‖ * (bs p x * bs q x)) - 8 * ∫ (x : Space), 1 / ‖x - !₂[0, 0, 1.851]‖ * (bs p x * bs q x)
    simp (disch:=fun_prop) only [integral_add,integral_finsetSum,integral_const_mul,integral_div,←sum_div]
    --> ⊢ (∑ i, ∫ (a : Space), pd (unit i) (bs p) a * pd (unit i) (bs q) a) / 2 + ((-15 * ∫ (a : Space), 1 / ‖a - !₂[0, 0, -0.987]‖ * (bs p a * bs q a)) + -8 * ∫ (a : Space), 1 / ‖a - !₂[0, 0, 1.851]‖ * (bs p a * bs q a)) = …
    ring
  --> p : ℕ;  hp : p < 77;  q : ℕ;  hq : q < 77
  --> ⊢ ∑ r ∈ range 77, ∑ s ∈ range 77, ((da p q + db p q) * (da r s + db r s) - da p s * da q r - db p s * db q r) * ∫ (y : Space) (z : Space), (bs p * bs q) y * (bs r * bs s) z / ‖y - z‖ = ∑ r ∈ range 77, ∑ s ∈ range 77, ((da p q + db p q) * (da r s + db r s) - da p s * da q r - db p s * db q r) * er p q r s
  · refine sum_congr rfl fun r hr=>sum_congr rfl fun s hs=>?_
    --> r : ℕ;  hr : r ∈ range 77;  s : ℕ;  hs : s ∈ range 77
    --> ⊢ ((da p q + db p q) * (da r s + db r s) - da p s * da q r - db p s * db q r) * ∫ (y : Space) (z : Space), (bs p * bs q) y * (bs r * bs s) z / ‖y - z‖ = ((da p q + db p q) * (da r s + db r s) - da p s * da q r - db p s * db q r) * er p q r s
    rw [mem_range] at hr hs
    --> hr : r < 77;  hs : s < 77
    congr 1
    --> ⊢ ∫ (y : Space) (z : Space), (bs p * bs q) y * (bs r * bs s) z / ‖y - z‖ = er p q r s
    simp only [Pi.mul_apply,bs]
    --> ⊢ ∫ (y : Space) (z : Space), gto (ex p) (WithLp.toLp 2 fun k => cx p ↑k) (fun x => 0) y * gto (ex q) (WithLp.toLp 2 fun k => cx q ↑k) (fun x => 0) y * (gto (ex r) (WithLp.toLp 2 fun k => cx r ↑k) (fun x => 0) z * gto (ex s) (WithLp.toLp 2 fun k => cx s ↑k) (fun x => 0) z) / ‖y - z‖ = er p q r s
    rw [gto_repulsion (pp p hp q hq) (pp r hr s hs)]
    simp [er,hermiteSum,hermiteCoulomb_zero,productCentre,pc,pk,prod_range_succ,sum_range_succ,mul_assoc]
def kk : ℝ := Real.pi/5.676
lemma kp : 0<kk := by unfold kk;positivity
lemma cell (i:ℕ) (t r:ℝ) (h:|t|≤r) (a:(i:ℝ)/200000≤Real.sin (kk*t)^2) (b:Real.sin (kk*t)^2≤(i+1)/200000) : Real.sin (kk*t)^2/r≤kk*ce i := by
  have k:=kp
  --> k : 0 < kk
  have r0:=(abs_nonneg t).trans h
  --> r0 : 0 ≤ r
  have l : |kk*t|≤kk*r := by rw [abs_mul,abs_of_pos k];/-> ⊢ kk * |t| ≤ kk * r -/ gcongr
  generalize kk*t=u at *
  --> u : ℝ;  a : ↑i / 200000 ≤ Real.sin u ^ 2;  b : Real.sin u ^ 2 ≤ (↑i + 1) / 200000;  l : |u| ≤ kk * r
  --> ⊢ Real.sin u ^ 2 / r ≤ kk * ce i
  unfold ce
  --> ⊢ Real.sin u ^ 2 / r ≤ kk * if i = 0 then 3e-3 else (↑i + 1) / 200000 / Real.arcsin √(↑i / 200000)
  split_ifs with z
  --> z : i = 0  ⊢ Real.sin u ^ 2 / r ≤ kk * 3e-3
  · subst z
    --> a : ↑0 / 200000 ≤ Real.sin u ^ 2;  b : Real.sin u ^ 2 ≤ (↑0 + 1) / 200000
    have m : |Real.sin u|≤0.003 := abs_le_of_sq_le_sq (by norm_num at b ⊢;linarith) (by norm_num)
    have n := Real.abs_sin_le_abs.trans l
    --> n : |Real.sin u| ≤ kk * r
    apply div_le_of_le_mul₀ r0 (by positivity)
    --> ⊢ Real.sin u ^ 2 ≤ kk * 3e-3 * r
    nlinarith [sq_abs (Real.sin u),abs_nonneg (Real.sin u)]
  --> z : ¬i = 0  ⊢ Real.sin u ^ 2 / r ≤ kk * ((↑i + 1) / 200000 / Real.arcsin √(↑i / 200000))
  · have p : 0<Real.arcsin √((i:ℝ)/200000) := Real.arcsin_pos.2 (by positivity)
    have q : Real.arcsin √((i:ℝ)/200000)≤|u| := by
      rcases le_total (Real.pi/2) |u| with w|w
      --> w : Real.pi / 2 ≤ |u|
      · exact (Real.arcsin_le_pi_div_two _).trans w
      --> w : |u| ≤ Real.pi / 2
      · have := Real.arcsin_le_arcsin (Real.sqrt_le_sqrt a)
        --> this : Real.arcsin √(↑i / 200000) ≤ Real.arcsin √(Real.sin u ^ 2)
        rwa [Real.sqrt_sq_eq_abs,Real.abs_sin_eq_sin_abs_of_abs_le_pi (by linarith [Real.pi_pos]),Real.arcsin_sin (by linarith [abs_nonneg u]) w] at this
    apply div_le_of_le_mul₀ r0 (by positivity)
    --> ⊢ Real.sin u ^ 2 ≤ kk * ((↑i + 1) / 200000 / Real.arcsin √(↑i / 200000)) * r
    rw [mul_right_comm,←mul_div_assoc,le_div_iff₀ p,mul_comm]
    --> ⊢ Real.arcsin √(↑i / 200000) * Real.sin u ^ 2 ≤ kk * r * ((↑i + 1) / 200000)
    exact mul_le_mul (q.trans l) b (by positivity) (by positivity)
def ca (x:Space) := Real.cos (kk*(x 2+0.987))
def sa (x:Space) := Real.sin (kk*(x 2+0.987))
lemma cs (x) : ca x^2+sa x^2=1 := Real.cos_sq_add_sin_sq _
lemma pw (h:A.Facts) (x) : 15*(sa x^2/‖x-RA‖)+8*(ca x^2/‖x-RB‖)+kk^2/2≤6.2398+4.5*sa x^2 := by
  have c:=cs x
  --> c : ca x ^ 2 + sa x ^ 2 = 1
  obtain ⟨i,hi,a,b⟩ := exists_mesh_cell (m:=200000) (x:=sa x^2) (fun i=>(i:ℝ)/200000) (by norm_num) (by constructor <;> push_cast <;> nlinarith [sq_nonneg (ca x),sq_nonneg (sa x)])
  --> i : ℕ;  hi : i < 200000;  a : ↑i / 200000 ≤ sa x ^ 2;  b : sa x ^ 2 ≤ ↑(i + 1) / 200000
  push_cast at a b
  --> b : sa x ^ 2 ≤ (↑i + 1) / 200000
  have p : sa x^2/‖x-RA‖≤_ := cell i (x 2+0.987) _ (by simpa [RA] using PiLp.norm_apply_le (x-RA) 2) a b
  --> p : sa x ^ 2 / ‖x - RA‖ ≤ kk * ce i
  have e : Real.sin (kk*(x 2-1.851))^2=ca x^2 := by
    rw [show kk*(x 2-1.851)=kk*(x 2+0.987)-Real.pi/2 by unfold kk;ring,Real.sin_sub_pi_div_two,neg_sq,ca]
  have j : ((199999-i:ℕ):ℝ)=199999-i := by rw [Nat.cast_sub (by omega)];/-> ⊢ ↑199999 - ↑i = 199999 - ↑i -/ norm_num
  have q := cell (199999-i) (x 2-1.851) ‖x-RB‖ (by simpa [RB] using PiLp.norm_apply_le (x-RB) 2) (by linarith) (by linarith)
  --> q : Real.sin (kk * (x.ofLp 2 - 1.851)) ^ 2 / ‖x - RB‖ ≤ kk * ce (199999 - i)
  rw [e] at q
  --> q : ca x ^ 2 / ‖x - RB‖ ≤ kk * ce (199999 - i)
  have := h.1 i hi
  --> this : Real.pi / 5.676 * (15 * ce i + 8 * ce (199999 - i)) + (Real.pi / 5.676) ^ 2 / 2 ≤ 6.2398 + 4.5 * (↑i / 200000)
  unfold kk at *
  --> p : sa x ^ 2 / ‖x - RA‖ ≤ Real.pi / 5.676 * ce i
  --> e : Real.sin (Real.pi / 5.676 * (x.ofLp 2 - 1.851)) ^ 2 = ca x ^ 2
  --> q : ca x ^ 2 / ‖x - RB‖ ≤ Real.pi / 5.676 * ce (199999 - i)
  --> ⊢ 15 * (sa x ^ 2 / ‖x - RA‖) + 8 * (ca x ^ 2 / ‖x - RB‖) + (Real.pi / 5.676) ^ 2 / 2 ≤ 6.2398 + 4.5 * sa x ^ 2
  linarith
end
end

-- Module Main
theorem Facts.A (h : _root_.Facts) : A.Facts :=
  ⟨h.1, h.2.1, h.2.2.1, h.2.2.2.1, trivial⟩
section
open QM Numerics Finset
lemma loc (h:A.Facts) (u:Space→ℝ) (hu:Test u) :
 form₁ (fun x=> -15/‖x-RA‖) (fun x=>ca x*u x) (fun x=>ca x*u x)+form₁ (fun x=> -8/‖x-RB‖) (fun x=>sa x*u x) (fun x=>sa x*u x)+12.5*(∫x,(ca x*u x)^2)+8*(∫x,(sa x*u x)^2)≤form₁ vv u u+(12.5+6.2398)*∫x,u x^2 := by
  have t:=hu.trial
  --> t : Trial u
  have a : Trial fun x=>ca x*u x := t.tempered_mul (by unfold ca;/-> ⊢ Tempered fun x => Real.cos (kk * (x.ofLp 2 + 0.987)) -/ fun_prop)
  have b : Trial fun x=>sa x*u x := t.tempered_mul (by unfold sa;/-> ⊢ Tempered fun x => Real.sin (kk * (x.ofLp 2 + 0.987)) -/ fun_prop)
  have w:=vw
  --> w : Weight vv
  have d (k) (x:Space) : pd (unit k) (fun x:Space=>kk*(x 2+0.987)) x=kk*unit k 2 := by
    apply pd_of_line (by fun_prop)
    --> ⊢ HasDerivAt (fun t => kk * ((x + t • unit k).ofLp 2 + 0.987)) (kk * (unit k).ofLp 2) 0
    simpa using ((((hasDerivAt_id (0:ℝ)).mul_const (unit k 2)).const_add (x 2)).add_const 0.987).const_mul kk
  have ud : Differentiable ℝ u := hu.smooth.differentiable (by simp)
  have e (k x) : pd (unit k) (fun x=>ca x*u x) x= -sa x*(kk*unit k 2)*u x+ca x*pd (unit k) u x := by
    unfold ca sa
    --> ⊢ pd (unit k) (fun x => Real.cos (kk * (x.ofLp 2 + 0.987)) * u x) x = -Real.sin (kk * (x.ofLp 2 + 0.987)) * (kk * (unit k).ofLp 2) * u x + Real.cos (kk * (x.ofLp 2 + 0.987)) * pd (unit k) u x
    rw [pd_mul (by fun_prop) (ud x),pd_comp (Real.hasDerivAt_cos _) (by fun_prop),d]
  have f (k x) : pd (unit k) (fun x=>sa x*u x) x= ca x*(kk*unit k 2)*u x+sa x*pd (unit k) u x := by
    unfold ca sa
    --> ⊢ pd (unit k) (fun x => Real.sin (kk * (x.ofLp 2 + 0.987)) * u x) x = Real.cos (kk * (x.ofLp 2 + 0.987)) * (kk * (unit k).ofLp 2) * u x + Real.sin (kk * (x.ofLp 2 + 0.987)) * pd (unit k) u x
    rw [pd_mul (by fun_prop) (ud x),pd_comp (Real.hasDerivAt_sin _) (by fun_prop),d]
  have ta : Tempered ca := by unfold ca;fun_prop
  have tb : Tempered sa := by unfold sa;fun_prop
  simp only [form₁,←integral_const_mul]
  rw [←integral_add,←integral_add,←integral_add,←integral_add]
  apply integral_mono
  rotate_left 2
  · intro x
    --> x : Space  ⊢ (long)
    simp only [e,f,Fin.sum_univ_three,vv,show unit 0 2=0 by simp [unit],show unit 1 2=0 by simp [unit],show unit 2 2=1 by simp [unit]]
    linear_combination u x^2*pw h x+((pd (unit 0) u x^2+pd (unit 1) u x^2+pd (unit 2) u x^2)/2+u x^2*(kk^2/2+12.5-15/‖x-RA‖-8/‖x-RB‖))*cs x
  --> ⊢ Integrable (fun x => ∑ k, pd (unit k) u x * pd (unit k) u x / 2 + vv x * (u x * u x)) volume
  all_goals fun_prop
lemma orb {Z:ℝ} (z:0<Z) {n q} (h:q∈hydrogenShells n) (R:Space) (c:Space→ℝ) (t:Tempered c) (l:∀x,c x^2≤1) : Rapid (fun x=>hydrogenState Z q (x-R)*c x) ∧ ∫x,(hydrogenState Z q (x-R)*c x)^2≤1 := by
  have a:=trial_hydrogenState z h
  --> a : Trial (hydrogenState Z q)
  have o:=hydrogenState_orthonormal z h h
  --> o : ∫ (x : Space), hydrogenState Z q x * hydrogenState Z q x = if q = q then 1 else 0
  generalize hydrogenState Z q=f at *
  --> f : Space → ℝ;  a : Trial f;  o : ∫ (x : Space), f x * f x = if q = q then 1 else 0
  --> ⊢ (Rapid fun x => f (x - R) * c x) ∧ ∫ (x : Space), (f (x - R) * c x) ^ 2 ≤ 1
  have b : Trial fun x=>f (x-R) := by fun_prop
  refine ⟨by fun_prop,?_⟩
  --> ⊢ ∫ (x : Space), (f (x - R) * c x) ^ 2 ≤ 1
  rw [if_pos rfl,←integral_sub_right_eq_self _ R] at o
  --> o : ∫ (x : Space), f (x - R) * f (x - R) ∂volume = 1
  rw [←o]
  --> ⊢ ∫ (x : Space), (f (x - R) * c x) ^ 2 ≤ ∫ (x : Space), f (x - R) * f (x - R) ∂volume
  refine integral_mono (by fun_prop) (by fun_prop) fun x=>?_
  --> x : Space  ⊢ (f (x - R) * c x) ^ 2 ≤ f (x - R) * f (x - R)
  linear_combination f (x-R)^2*l x
lemma fill (h:A.Facts) (ψ:Config 23→ℝ) (t:Test ψ) (p:Pauli 12 ψ) (n:∫x,ψ x^2=1) (s) : spinCount 23 12 s*(-(12.5+6.2398):ℝ)-186.5≤∑i with spin 12 i=s,((∫x,gradSqOf i ψ x)/2+∫x,vv (x i)*ψ x^2) := by
  let T:=(hydrogenShells 2).disjSum (hydrogenShells 1)
  let W (Z n) (q:ℕ×ℤ×ℕ):=bohrLevel Z n-bohrLevel Z (q.2.2+q.1)
  let w:=Sum.elim (W 15 2) (W 8 1)
  let f:=Sum.elim (fun q x=>hydrogenState 15 q (x-RA)*ca x) (fun q x=>hydrogenState 8 q (x-RB)*sa x)
  have o : ∀a∈T,Rapid (f a)∧∫x,f a x^2≤1 := by
    rintro (q|q) m
    --> q : ℕ × ℤ × ℕ;  m : Sum.inl q ∈ T  ⊢ Rapid (f (Sum.inl q)) ∧ ∫ (x : Space), f (Sum.inl q) x ^ 2 ≤ 1
    · exact orb (by norm_num) (inl_mem_disjSum.1 m) RA ca (by unfold ca;fun_prop) fun _=>Real.cos_sq_le_one _
    --> q : ℕ × ℤ × ℕ;  m : Sum.inr q ∈ T  ⊢ Rapid (f (Sum.inr q)) ∧ ∫ (x : Space), f (Sum.inr q) x ^ 2 ≤ 1
    · exact orb (by norm_num) (inr_mem_disjSum.1 m) RB sa (by unfold sa;fun_prop) fun _=>Real.sin_sq_le_one _
  have W0 (Z n q) (m:q∈hydrogenShells n) : 0≤W Z n q := by
    have := (mem_filter.1 m).2.2.le
    --> this : q.2.2 + q.1 ≤ n
    simp only [W,bohrLevel,sub_nonneg,div_pow]
    --> ⊢ -(Z ^ 2 / (↑(q.2.2 + q.1) + 1) ^ 2) / 2 ≤ -(Z ^ 2 / (↑n + 1) ^ 2) / 2
    gcongr
  have w0 : ∀a∈T,0≤w a := by
    rintro (q|q) m
    --> q : ℕ × ℤ × ℕ;  m : Sum.inl q ∈ T  ⊢ 0 ≤ w (Sum.inl q)
    exacts [W0 _ _ _ (inl_mem_disjSum.1 m),W0 _ _ _ (inr_mem_disjSum.1 m)]
  refine le_trans ?_ (filling_squares (e:=-(12.5+6.2398)) s (by norm_num) p t vw (fun a m=>(o a m).1) w0 fun u hu=>?_)
  --> ⊢ … ≤ (↑(spinCount 23 12 s) * -(12.5 + 6.2398) - ∑ a ∈ T, w a * ∫ (y : Space), f a y ^ 2) * ∫ (x : Config 23), ψ x ^ 2
  · have a:=sum_le_sum fun a m=>mul_le_of_le_one_right (w0 a m) (o a m).2
    --> a : ∑ i ∈ T, w i * ∫ (x : Space), f i x ^ 2 ≤ ∑ i ∈ T, w i
    have b : ∑a∈T,w a=186.5 := by
      simp only [T,sum_disjSum,sum_hydrogenShells]
      --> ⊢ ∑ l ∈ range 2, ∑ k ∈ range (2 * l + 1), ∑ j ∈ range (2 - l), w (Sum.inl (l, ↑k - ↑l, j)) + ∑ l ∈ range 1, ∑ k ∈ range (2 * l + 1), ∑ j ∈ range (1 - l), w (Sum.inr (l, ↑k - ↑l, j)) = 186.5
      norm_num [w,W,sum_range_succ,bohrLevel]
    rw [n];/-> ⊢ ↑(spinCount 23 12 s) * -(12.5 + 6.2398) - 186.5 ≤ (↑(spinCount 23 12 s) * -(12.5 + 6.2398) - ∑ a ∈ T, w a * ∫ (y : Space), f a y ^ 2) * 1 -/ linarith
  --> u : Space → ℝ;  hu : Test u
  --> ⊢ -(12.5 + 6.2398) * ∫ (y : Space), u y ^ 2 ≤ form₁ vv u u + ∑ a ∈ T, w a * (∫ (y : Space), f a y * u y) ^ 2
  · have a:=hydrogen_shells (Z:=15) (f:=fun x=>ca x*u x) (by norm_num) RA 2 ⟨ContDiff.mul (by unfold ca;fun_prop) hu.smooth,hu.compact.mul_left⟩
    --> a : (bohrLevel 15 2 * ∫ (x : Space), (ca x * u x) ^ 2) - ∑ q ∈ hydrogenShells 2, (bohrLevel 15 2 - bohrLevel 15 (q.2.2 + q.1)) * (∫ (x : Space), hydrogenState 15 q (x - RA) * (ca x * u x)) ^ 2 ≤ form₁ (fun x => -15 / ‖x - RA‖) (fun x => ca x * u x) fun x => ca x * u x
    have b:=hydrogen_shells (Z:=8) (f:=fun x=>sa x*u x) (by norm_num) RB 1 ⟨ContDiff.mul (by unfold sa;fun_prop) hu.smooth,hu.compact.mul_left⟩
    --> b : (bohrLevel 8 1 * ∫ (x : Space), (sa x * u x) ^ 2) - ∑ q ∈ hydrogenShells 1, (bohrLevel 8 1 - bohrLevel 8 (q.2.2 + q.1)) * (∫ (x : Space), hydrogenState 8 q (x - RB) * (sa x * u x)) ^ 2 ≤ form₁ (fun x => -8 / ‖x - RB‖) (fun x => sa x * u x) fun x => sa x * u x
    simp only [T,sum_disjSum,w,f,W,Sum.elim_inl,Sum.elim_inr,mul_assoc]
    --> ⊢ … ≤ form₁ vv u u + (∑ x ∈ hydrogenShells 2, (bohrLevel 15 2 - bohrLevel 15 (x.2.2 + x.1)) * (∫ (y : Space), hydrogenState 15 x (y - RA) * (ca y * u y)) ^ 2 + ∑ x ∈ hydrogenShells 1, (bohrLevel 8 1 - bohrLevel 8 (x.2.2 + x.1)) * (∫ (y : Space), hydrogenState 8 x (y - RB) * (sa y * u y)) ^ 2)
    rw [show bohrLevel 15 2= -12.5 by norm_num [bohrLevel]] at a ⊢
    --> a : (-12.5 * ∫ (x : Space), (ca x * u x) ^ 2) - ∑ q ∈ hydrogenShells 2, (-12.5 - bohrLevel 15 (q.2.2 + q.1)) * … ≤ …
    --> ⊢ … ≤ form₁ vv u u + (∑ x ∈ hydrogenShells 2, (-12.5 - bohrLevel 15 (x.2.2 + x.1)) * … + …)
    rw [show bohrLevel 8 1= -8 by norm_num [bohrLevel]] at b ⊢
    --> b : (-8 * ∫ (x : Space), (sa x * u x) ^ 2) - ∑ q ∈ hydrogenShells 1, (-8 - bohrLevel 8 (q.2.2 + q.1)) * … ≤ …
    --> ⊢ … ≤ form₁ vv u u + (… + ∑ x ∈ hydrogenShells 1, (-8 - bohrLevel 8 (x.2.2 + x.1)) * …)
    linarith [loc h u hu]
lemma encl (h:A.Facts) : quantity∈Set.Icc 0 (346.3765-0.00005) := by
  have R:=regular_molecule 23 12 nuclei
  --> R : Regular (molecule 23 12 nuclei)
  apply R.groundValue_mem
  --> ⊢ ∀ᶠ (ψ : Config 23 → ℝ) in nearGround (molecule 23 12 nuclei), mean (pairSum fun r => 1 / r) ψ ∈ Set.Icc 0 (346.3765 - 5e-5)
  filter_upwards [nearGround_state (upper h)] with ψ ⟨⟨a,b,p,n⟩,e⟩
  --> ψ : Config 23 → ℝ;  a : ContDiff ℝ (↑⊤) ψ;  b : HasCompactSupport ψ
  --> p : (molecule 23 12 nuclei).Allowed ψ;  n : ∫ (x : Fin 23 → Space), ψ x ^ 2 = 1
  --> e : (molecule 23 12 nuclei).energy ψ < nuclearRepulsion nuclei + -457.639
  have t:Test ψ:=⟨a,b⟩
  refine ⟨by unfold mean pairSum;positivity,?_⟩
  --> ⊢ mean (pairSum fun r => 1 / r) ψ ≤ 346.3765 - 5e-5
  have l:=add_spins (fill h ψ t p n 0) (fill h ψ t p n 1)
  --> l : ↑(spinCount 23 12 0) * -(12.5 + 6.2398) - 186.5 + (↑(spinCount 23 12 1) * -(12.5 + 6.2398) - 186.5) ≤ ∑ i, ((∫ (x : Config 23), gradSqOf i ψ x) / 2 + ∫ (x : Config 23), vv (x i) * ψ x ^ 2)
  rw [show spinCount 23 12 0=12 by first|decide|norm_num [spinCount],show spinCount 23 12 1=11 by first|decide|norm_num [spinCount],sum_add_distrib] at l
  --> l : ↑12 * -(12.5 + 6.2398) - 186.5 + (↑11 * -(12.5 + 6.2398) - 186.5) ≤ ∑ x, (∫ (x_1 : Config 23), gradSqOf x ψ x_1) / 2 + ∑ x, ∫ (x_1 : Config 23), vv (x_1 x) * ψ x_1 ^ 2
  have v (x) : (molecule 23 12 nuclei).potential x*ψ x^2=pairSum (fun r=>1/r) x*ψ x^2+(∑i,vv (x i)*ψ x^2)+nuclearRepulsion nuclei*ψ x^2 := by
    simp only [←sum_mul,molecule,coulomb,pairSum,←ve,sum_sub_distrib,sum_neg_distrib];/-> ⊢ (∑ x_1, ∑ j < x_1, 1 / ‖x x_1 - x j‖ - ∑ x_1, (List.map (fun n => n.1 / ‖x x_1 - n.2‖) nuclei).sum + nuclearRepulsion nuclei) * ψ x ^ 2 = (∑ x_1, ∑ j < x_1, 1 / ‖x x_1 - x j‖) * ψ x ^ 2 + (-∑ x_1, (List.map (fun n => n.1 / ‖x x_1 - n.2‖) nuclei).sum) * ψ x ^ 2 + nuclearRepulsion nuclei * ψ x ^ 2 -/ ring
  rw [energy_eq R.weight t.trial] at e
  --> e : ∑ i, (∫ (x : Config 23), gradSqOf i ψ x) / (2 * (molecule 23 12 nuclei).mass i) + ∫ (x : Fin 23 → Space), (molecule 23 12 nuclei).potential x * ψ x ^ 2 < nuclearRepulsion nuclei + -457.639
  simp only [v] at e
  --> e : … + ∫ (x : Fin 23 → Space), pairSum (fun r => 1 / r) x * ψ x ^ 2 + ∑ i, vv (x i) * ψ x ^ 2 + nuclearRepulsion nuclei * ψ x ^ 2 < nuclearRepulsion nuclei + -457.639
  rw [integral_add,integral_add,integral_finsetSum,integral_const_mul,n] at e
  --> e : … + (((∫ (a : Fin 23 → Space), pairSum (fun r => 1 / r) a * ψ a ^ 2) + ∑ i, ∫ (a : Fin 23 → Space), vv (a i) * ψ a ^ 2) + nuclearRepulsion nuclei * 1) < nuclearRepulsion nuclei + -457.639
  · simp only [molecule,mul_one] at e
    --> e : ∑ x, (∫ (x_1 : Config 23), gradSqOf x ψ x_1) / 2 + (… + nuclearRepulsion nuclei) < nuclearRepulsion nuclei + -457.639
    unfold mean
    --> ⊢ ∫ (x : Fin 23 → Space), pairSum (fun r => 1 / r) x * ψ x ^ 2 ≤ 346.3765 - 5e-5
    push_cast at l
    --> l : 12 * -(12.5 + 6.2398) - 186.5 + (11 * -(12.5 + 6.2398) - 186.5) ≤ …
    linarith
  --> e : … + (((∫ (a : Fin 23 → Space), pairSum (fun r => 1 / r) a * ψ a ^ 2) + ∫ (a : Fin 23 → Space), ∑ i, vv (a i) * ψ a ^ 2) + ∫ (a : Fin 23 → Space), nuclearRepulsion nuclei * ψ a ^ 2) < nuclearRepulsion nuclei + -457.639
  --> ⊢ ∀ i ∈ univ, Integrable (fun a => vv (a i) * ψ a ^ 2) volume
  all_goals (intros;(try simp only [vv,pairSum]);fun_prop)
theorem main : Facts → Claim (0) ∧ ¬Claim (346.3765) := fun h=>⟨(encl h.A).1,fun c=>by have:=(encl h.A).2;unfold Claim at c;/-> c : 346.3765 ≤ quantity;  this : quantity ≤ 346.3765 - 5e-5  ⊢ False -/ linarith⟩
end
```
